# Ionisation energy of Be₂BH₃: bounds proved in Lean

## Problem

I want rigorous lower and upper bounds on the ionisation energy of the molecule Be₂BH₃ (SMILES [BeH][BH][BeH]), in hartree. That is the ground-state energy with 15 electrons minus that with 16, at the same positions of the nuclei. The Hamiltonian is the nonrelativistic Coulomb one, with fixed point nuclei, and each energy includes their repulsion. The Lean file below gives their positions in bohr. Each energy is the infimum over states of every spin.

## Result

The exact value is between 0 and 16.1320001.

## The claim in Lean 4

```lean
import Mathlib

open MeasureTheory

abbrev Space := EuclideanSpace ℝ (Fin 3)

/-- `N` quantum particles: their masses, their potential energy, and a condition on their wave function. -/
structure Particles (N : ℕ) where
  mass : Fin N → ℝ
  potential : (Fin N → Space) → ℝ
  Allowed : ((Fin N → Space) → ℝ) → Prop

def Particles.IsState {N : ℕ} (S : Particles N) (ψ : (Fin N → Space) → ℝ) : Prop :=
  ContDiff ℝ (⊤ : ℕ∞) ψ ∧ HasCompactSupport ψ ∧ S.Allowed ψ ∧ ∫ x, ψ x ^ 2 = 1

noncomputable def kinetic {N : ℕ} (mass : Fin N → ℝ) (ψ : (Fin N → Space) → ℝ)
    (x : Fin N → Space) : ℝ :=
  ∑ i, ∑ k, fderiv ℝ ψ x (Pi.single i (EuclideanSpace.single k 1)) ^ 2 / (2 * mass i)

noncomputable def Particles.energy {N : ℕ} (S : Particles N) (ψ : (Fin N → Space) → ℝ) : ℝ :=
  ∫ x, (kinetic S.mass ψ x + S.potential x * ψ x ^ 2)

noncomputable def Particles.groundEnergy {N : ℕ} (S : Particles N) : ℝ :=
  sInf (S.energy '' {ψ | S.IsState ψ})

/-- The Pauli principle for electrons, of which the first `up` have spin up and the rest spin down. -/
def Pauli {N : ℕ} (up : ℕ) (ψ : (Fin N → Space) → ℝ) : Prop :=
  ∀ i j : Fin N, i ≠ j → (i.val < up ↔ j.val < up) → ∀ x, ψ (x ∘ Equiv.swap i j) = -ψ x

/-- The Coulomb energy of electrons at `x`, among nuclei given as (charge, position). -/
noncomputable def coulomb {N : ℕ} (nuclei : List (ℝ × Space)) (x : Fin N → Space) : ℝ :=
  ∑ i, ((∑ j ∈ Finset.Iio i, 1 / ‖x i - x j‖) - (nuclei.map fun n => n.1 / ‖x i - n.2‖).sum)

/-- The Coulomb repulsion of the nuclei, with each pair counted once. -/
noncomputable def nuclearRepulsion : List (ℝ × Space) → ℝ
  | [] => 0
  | n :: rest => (rest.map fun m => n.1 * m.1 / ‖n.2 - m.2‖).sum + nuclearRepulsion rest

/-- `N` electrons, `up` of them with spin up, among fixed nuclei. -/
noncomputable def molecule (N up : ℕ) (nuclei : List (ℝ × Space)) : Particles N where
  mass _ := 1
  potential x := coulomb nuclei x + nuclearRepulsion nuclei
  Allowed := Pauli up

/-- The same particles, with a further condition on their wave function. -/
def Particles.restrict {N : ℕ} (S : Particles N) (P : ((Fin N → Space) → ℝ) → Prop) : Particles N :=
  { S with Allowed := fun ψ => S.Allowed ψ ∧ P ψ }

/-- The same particles, with `V` added to their potential energy. -/
def Particles.perturb {N : ℕ} (S : Particles N) (V : (Fin N → Space) → ℝ) : Particles N :=
  { S with potential := fun x => S.potential x + V x }

/-- The energy levels, by the min-max principle. They are counted from 0, with multiplicity. -/
noncomputable def Particles.level {N : ℕ} (S : Particles N) (k : ℕ) : ℝ :=
  sInf {E | ∃ ψ : Fin (k + 1) → (Fin N → Space) → ℝ, ∀ c : Fin (k + 1) → ℝ, ∑ a, c a ^ 2 = 1 →
    S.IsState (∑ a, c a • ψ a) ∧ S.energy (∑ a, c a • ψ a) ≤ E}

noncomputable def mean {N : ℕ} (f ψ : (Fin N → Space) → ℝ) : ℝ :=
  ∫ x, f x * ψ x ^ 2

/-- The value of `A` in the ground state, or its least value if there are several: the lower limit of
`A ψ` as the energy of `ψ` tends to the lowest. -/
noncomputable def Particles.groundValue {N : ℕ} (S : Particles N) (A : ((Fin N → Space) → ℝ) → ℝ) : ℝ :=
  sSup {a | ∃ ε > 0, ∀ ψ, S.IsState ψ → S.energy ψ ≤ S.groundEnergy + ε → a ≤ A ψ}

noncomputable def nuclei : List (ℝ × Space) :=
  [(4, !₂[0, 3.169, 0.577]), (5, !₂[0, 0, -0.973]), (4, !₂[0, -3.169, 0.577]),
   (1, !₂[0, 5.398, 1.756]), (1, !₂[0, 0, -3.266]), (1, !₂[0, -5.398, 1.756])]

noncomputable def quantity : ℝ :=
  (molecule 15 8 nuclei).groundEnergy
    - (molecule 16 8 nuclei).groundEnergy

def Claim (bound : ℝ) : Prop :=
  bound ≤ quantity
```

No numerical facts are assumed, so `Facts` below is just `True`.

## Proof

Comments that start with `-->` or `/->` are Lean's own output: what is new in the first goal and its hypotheses before the next tactic, apart from very long entries. In them, … is a subterm that hasn't changed since that goal or hypothesis was last shown.

```lean
-- Left out here: 810 repetitive declarations (Config, unit, unitOf, …, molecule_potential_comp).
section
open QM
noncomputable section
def cut (R r a:ℝ):ℝ := if r<R then a else 0
def UU (Z R r:ℝ):ℝ := 2*Z*r/R^2+(Z*(1-r^2/R^2))^2/2
def PP (Z R r:ℝ):ℝ := Z/r-(Z/r-UU Z R r)*cut R r 1
@[fun_prop] lemma scut (R:ℝ) (c:Space): Slow fun x:Space => cut R ‖x-c‖ 1 :=
 Slow.of_bounded (Measurable.ite (measurableSet_lt (by fun_prop) (by fun_prop)) (by fun_prop) (by fun_prop)) 1 (fun x=>by unfold cut; /-> ⊢ |if ‖x - c‖ < R then 1 else 0| ≤ 1 -/ split_ifs <;> simp)
def VV (Z R:ℝ) (c x:Space):ℝ := 2*((Z/‖x-c‖-UU Z R ‖x-c‖)*cut R ‖x-c‖ 1)
@[fun_prop] lemma wVV (Z R c): Weight (VV Z R c) := by unfold VV UU; /-> ⊢ Weight fun x => 2 * ((Z / ‖x - c‖ - (2 * Z * ‖x - c‖ / R ^ 2 + (Z * (1 - ‖x - c‖ ^ 2 / R ^ 2)) ^ 2 / 2)) * cut R ‖x - c‖ 1) -/ fun_prop
lemma ball1 {u:Space→ℝ} (hu:Test u) (Z R:ℝ) (c:Space) (hR:0<R):
 0 ≤ ∫ x, (cut R ‖x-c‖ 1*gradSq u x-VV Z R c x*u x^2) := by
 rw [integral_sub (by fun_prop) (by fun_prop),sub_nonneg]
 --> ⊢ ∫ (a : Space), VV Z R c a * u a ^ 2 ≤ ∫ (a : Space), cut R ‖a - c‖ 1 * gradSq u a
 have e (r:ℝ): Z*(1-r^2/R^2)*cut R r 1=Z*(1-(min r R)^2/R^2) := by
  unfold cut; split_ifs with h
  --> h : r < R  ⊢ Z * (1 - r ^ 2 / R ^ 2) * 1 = Z * (1 - min r R ^ 2 / R ^ 2)
  · simp [h.le]
  --> h : ¬r < R  ⊢ Z * (1 - r ^ 2 / R ^ 2) * 0 = Z * (1 - min r R ^ 2 / R ^ 2)
  · simp [not_lt.1 h,hR.ne']
 refine barta_radial (g:=fun r=>Z*(1-r^2/R^2)*cut R r 1) (g':=fun r=>Z*(-(2*r/R^2))*cut R r 1) hu c (Set.countable_singleton R) ?_ ?_ (by fun_prop) (by fun_prop) (scut R c).weight (wVV ..) ?_
 --> ⊢ ContinuousOn (fun r => Z * (1 - r ^ 2 / R ^ 2) * cut R r 1) (Set.Ioi 0)
 · simp only [e]; /-> ⊢ ContinuousOn (fun r => Z * (1 - min r R ^ 2 / R ^ 2)) (Set.Ioi 0) -/ fun_prop
 --> ⊢ ∀ r > 0, r ∉ {R} → HasDerivAt (fun r => Z * (1 - r ^ 2 / R ^ 2) * cut R r 1) (Z * -(2 * r / R ^ 2) * cut R r 1) r
 · intro r _ h
   --> r : ℝ;  a✝ : r > 0;  h : r ∉ {R}
   have d:HasDerivAt (fun r:ℝ=>r^2) (2*r) r := by simpa using hasDerivAt_pow 2 r
   refine ((((d.div_const (R^2)).const_sub 1).const_mul Z).mul_const (cut R r 1)).congr_of_eventuallyEq ?_
   --> ⊢ (fun r => Z * (1 - r ^ 2 / R ^ 2) * cut R r 1) =ᶠ[nhds r] fun y => Z * (1 - y ^ 2 / R ^ 2) * cut R r 1
   rcases lt_or_gt_of_ne (show r≠R from h) with h|h
   --> h : r < R
   · filter_upwards [gt_mem_nhds h] with y k; /-> y : ℝ;  k : y < R  ⊢ Z * (1 - y ^ 2 / R ^ 2) * cut R y 1 = Z * (1 - y ^ 2 / R ^ 2) * cut R r 1 -/ simp [cut,h,k]
   --> h : R < r
   · filter_upwards [lt_mem_nhds h] with y k; /-> y : ℝ;  k : R < y  ⊢ Z * (1 - y ^ 2 / R ^ 2) * cut R y 1 = Z * (1 - y ^ 2 / R ^ 2) * cut R r 1 -/ simp [cut,h.not_gt,k.not_gt]
 --> ⊢ ∀ (x : Space), ∀ r > 0, ‖x - c‖ = r → 0 ≤ cut R ‖x - c‖ 1 ∧ (cut R ‖x - c‖ 1 = 0 → Z * (1 - r ^ 2 / R ^ 2) * cut R r 1 = 0) ∧ VV Z R c x ≤ Z * -(2 * r / R ^ 2) * cut R r 1 + 2 * (Z * (1 - r ^ 2 / R ^ 2) * cut R r 1) / r - (Z * (1 - r ^ 2 / R ^ 2) * cut R r 1) ^ 2 / cut R ‖x - c‖ 1
 · intro x r hr h
   --> x : Space;  r : ℝ;  hr : r > 0;  h : ‖x - c‖ = r
   simp only [VV,h,cut,UU]; split_ifs
   --> h✝ : r < R
   --> ⊢ 0 ≤ 1 ∧ (1 = 0 → Z * (1 - r ^ 2 / R ^ 2) * 1 = 0) ∧ 2 * ((Z / r - (2 * Z * r / R ^ 2 + (Z * (1 - r ^ 2 / R ^ 2)) ^ 2 / 2)) * 1) ≤ Z * -(2 * r / R ^ 2) * 1 + 2 * (Z * (1 - r ^ 2 / R ^ 2) * 1) / r - (Z * (1 - r ^ 2 / R ^ 2) * 1) ^ 2 / 1
   · refine ⟨by simp,by simp,le_of_eq ?_⟩; field_simp; /-> ⊢ Z * (2 * R ^ 4 - r * (2 ^ 2 * r * R ^ 2 + Z * (R ^ 2 - r ^ 2) ^ 2)) = Z * (2 * R ^ 2 * (-r ^ 2 + (R ^ 2 - r ^ 2)) - Z * r * (R ^ 2 - r ^ 2) ^ 2) -/ ring
   --> h✝ : ¬r < R
   --> ⊢ 0 ≤ 0 ∧ (0 = 0 → Z * (1 - r ^ 2 / R ^ 2) * 0 = 0) ∧ 2 * ((Z / r - (2 * Z * r / R ^ 2 + (Z * (1 - r ^ 2 / R ^ 2)) ^ 2 / 2)) * 0) ≤ Z * -(2 * r / R ^ 2) * 0 + 2 * (Z * (1 - r ^ 2 / R ^ 2) * 0) / r - (Z * (1 - r ^ 2 / R ^ 2) * 0) ^ 2 / 0
   · simp
lemma pin {Z R r:ℝ} (h:r<R): PP Z R r=UU Z R r := by simp [PP,cut,h]
lemma cout {R r:ℝ} (h:R≤r): cut R r 1=0 := if_neg h.not_gt
lemma quad {r R:ℝ} (s d:ℝ) (h0:0≤r) (h:r<R) (k:d≤r+s) (hd:R<d): 1/s≤1/d+r/d^2+r^2/(d^2*(d-R)) := by
 have a:0<d-r := by linarith
 have b:0<d-R := by linarith
 have c:0<d := by linarith
 calc 1/s≤1/(d-r) := by gcongr; /-> ⊢ d - r ≤ s -/ linarith
  _ = 1/d+r/d^2+r^2/(d^2*(d-r)) := by field_simp; /-> ⊢ d ^ 2 = (d - r) * (d + r) + r ^ 2 -/ ring
  _ ≤ _ := by gcongr
lemma tri (x a b:Space) (d:ℝ) (h:d^2≤∑ i,(a i-b i)^2): d≤‖x-a‖+‖x-b‖ := by
 refine le_trans ?_ (show dist a b≤_ by simpa only [dist_eq_norm] using dist_triangle_left a b x)
 rw [EuclideanSpace.dist_eq]; apply Real.le_sqrt_of_sq_le; simpa [Real.dist_eq] using h
def c0:Space := !₂[0,3.169,0.577]
def c1:Space := !₂[0,0,-0.973]
def c2:Space := !₂[0,-3.169,0.577]
def c3:Space := !₂[0,5.398,1.756]
def c4:Space := !₂[0,0,-3.266]
def c5:Space := !₂[0,-5.398,1.756]
lemma pt (r0:ℝ) (p0:0≤r0) (r1:ℝ) (p1:0≤r1) (r2:ℝ) (p2:0≤r2) (r3:ℝ) (p3:0≤r3) (r4:ℝ) (p4:0≤r4) (r5:ℝ) (p5:0≤r5) (d01:3.527≤r0+r1) (d02:6.337≤r0+r2) (d03:2.521≤r0+r3) (d04:4.981≤r0+r4) (d05:8.647≤r0+r5) (d10:3.527≤r1+r0) (d12:3.527≤r1+r2) (d13:6.048≤r1+r3) (d14:2.292≤r1+r4) (d15:6.048≤r1+r5) (d20:6.337≤r2+r0) (d21:3.527≤r2+r1) (d23:8.647≤r2+r3) (d24:4.981≤r2+r4) (d25:2.521≤r2+r5) (d30:2.521≤r3+r0) (d31:6.048≤r3+r1) (d32:8.647≤r3+r2) (d34:7.372≤r3+r4) (d35:10.795≤r3+r5) (d40:4.981≤r4+r0) (d41:2.292≤r4+r1) (d42:4.981≤r4+r2) (d43:7.372≤r4+r3) (d45:7.372≤r4+r5) (d50:8.647≤r5+r0) (d51:6.048≤r5+r1) (d52:2.521≤r5+r2) (d53:10.795≤r5+r3) (d54:7.372≤r5+r4): cut 1.7 r0 1+cut 1.8 r1 1+cut 1.7 r2 1+cut 0.45 r3 1+cut 0.45 r4 1+cut 0.45 r5 1≤1 ∧ PP 4 1.7 r0+PP 5 1.8 r1+PP 4 1.7 r2+PP 1 0.45 r3+PP 1 0.45 r4+PP 1 0.45 r5≤16.132 := by
 rcases lt_or_ge r0 1.7 with h0|h0
 · rw [pin h0,show cut 1.7 r0 1=1 from if_pos h0]
   unfold PP UU
   rw [cout (r:=r1) (by linarith only [h0,d01])]
   have q1:=quad _ _ p0 h0 d01 (by norm_num)
   rw [cout (r:=r2) (by linarith only [h0,d02])]
   have q2:=quad _ _ p0 h0 d02 (by norm_num)
   rw [cout (r:=r3) (by linarith only [h0,d03])]
   have q3:=quad _ _ p0 h0 d03 (by norm_num)
   rw [cout (r:=r4) (by linarith only [h0,d04])]
   have q4:=quad _ _ p0 h0 d04 (by norm_num)
   rw [cout (r:=r5) (by linarith only [h0,d05])]
   have q5:=quad _ _ p0 h0 d05 (by norm_num)
   have q0:=mul_nonneg (mul_nonneg (sq_nonneg (r0-0.3)) (sub_nonneg.2 h0.le)) (show 0≤r0+1.7+0.6 by positivity)
   refine ⟨by norm_num,?_⟩
   simp only [div_eq_mul_inv] at q0 q1 q2 q3 q4 q5 ⊢
   linarith only [q0,q1,q2,q3,q4,q5,p0,h0,sq_nonneg (r0-0.3),sq_nonneg (r0-0.6),sq_nonneg r0,pow_le_pow_left₀ p0 h0.le 4]
 rcases lt_or_ge r1 1.8 with h1|h1
 · rw [pin h1,show cut 1.8 r1 1=1 from if_pos h1]
   unfold PP UU
   rw [cout (r:=r0) (by linarith only [h1,d10])]
   have q0:=quad _ _ p1 h1 d10 (by norm_num)
   rw [cout (r:=r2) (by linarith only [h1,d12])]
   have q2:=quad _ _ p1 h1 d12 (by norm_num)
   rw [cout (r:=r3) (by linarith only [h1,d13])]
   have q3:=quad _ _ p1 h1 d13 (by norm_num)
   rw [cout (r:=r4) (by linarith only [h1,d14])]
   have q4:=quad _ _ p1 h1 d14 (by norm_num)
   rw [cout (r:=r5) (by linarith only [h1,d15])]
   have q5:=quad _ _ p1 h1 d15 (by norm_num)
   have q1:=mul_nonneg (mul_nonneg (sq_nonneg (r1-0.3)) (sub_nonneg.2 h1.le)) (show 0≤r1+1.8+0.6 by positivity)
   refine ⟨by norm_num,?_⟩
   simp only [div_eq_mul_inv] at q0 q1 q2 q3 q4 q5 ⊢
   linarith only [q0,q1,q2,q3,q4,q5,p1,h1,sq_nonneg (r1-0.3),sq_nonneg (r1-0.6),sq_nonneg r1,pow_le_pow_left₀ p1 h1.le 4]
 rcases lt_or_ge r2 1.7 with h2|h2
 · rw [pin h2,show cut 1.7 r2 1=1 from if_pos h2]
   unfold PP UU
   rw [cout (r:=r0) (by linarith only [h2,d20])]
   have q0:=quad _ _ p2 h2 d20 (by norm_num)
   rw [cout (r:=r1) (by linarith only [h2,d21])]
   have q1:=quad _ _ p2 h2 d21 (by norm_num)
   rw [cout (r:=r3) (by linarith only [h2,d23])]
   have q3:=quad _ _ p2 h2 d23 (by norm_num)
   rw [cout (r:=r4) (by linarith only [h2,d24])]
   have q4:=quad _ _ p2 h2 d24 (by norm_num)
   rw [cout (r:=r5) (by linarith only [h2,d25])]
   have q5:=quad _ _ p2 h2 d25 (by norm_num)
   have q2:=mul_nonneg (mul_nonneg (sq_nonneg (r2-0.3)) (sub_nonneg.2 h2.le)) (show 0≤r2+1.7+0.6 by positivity)
   refine ⟨by norm_num,?_⟩
   simp only [div_eq_mul_inv] at q0 q1 q2 q3 q4 q5 ⊢
   linarith only [q0,q1,q2,q3,q4,q5,p2,h2,sq_nonneg (r2-0.3),sq_nonneg (r2-0.6),sq_nonneg r2,pow_le_pow_left₀ p2 h2.le 4]
 rcases lt_or_ge r3 0.45 with h3|h3
 · rw [pin h3,show cut 0.45 r3 1=1 from if_pos h3]
   unfold PP UU
   … (47 more lines like those above)
   linarith only [q0,q1,q2,q3,q4,q5,p5,h5,sq_nonneg (r5-0.3),sq_nonneg (r5-0.6),sq_nonneg r5,pow_le_pow_left₀ p5 h5.le 4]
 have q0:=inv_anti₀ (by norm_num) h0
 have q1:=inv_anti₀ (by norm_num) h1
 have q2:=inv_anti₀ (by norm_num) h2
 have q3:=inv_anti₀ (by norm_num) h3
 have q4:=inv_anti₀ (by norm_num) h4
 have q5:=inv_anti₀ (by norm_num) h5
 simp only [PP,cout h0,cout h1,cout h2,cout h3,cout h4,cout h5,div_eq_mul_inv]
 constructor <;> linarith only [q0,q1,q2,q3,q4,q5]
def att (x:Space):ℝ := (nuclei.map fun n=>n.1/‖x-n.2‖).sum
lemma atte (x): att x=4/‖x-c0‖+5/‖x-c1‖+4/‖x-c2‖+1/‖x-c3‖+1/‖x-c4‖+1/‖x-c5‖ := by simp [att,nuclei,c0,c1,c2,c3,c4,c5,add_assoc]
@[fun_prop] lemma watt: Weight att := by unfold att; fun_prop
lemma oneb (u:Space→ℝ) (hu:Test u): -16.132*∫ x,u x^2 ≤ form₁ (fun x=> -att x) u u := by
 have k: ∫ x,((cut 1.7 ‖x-c0‖ 1*gradSq u x-VV 4 1.7 c0 x*u x^2)+(cut 1.8 ‖x-c1‖ 1*gradSq u x-VV 5 1.8 c1 x*u x^2)+(cut 1.7 ‖x-c2‖ 1*gradSq u x-VV 4 1.7 c2 x*u x^2)+(cut 0.45 ‖x-c3‖ 1*gradSq u x-VV 1 0.45 c3 x*u x^2)+(cut 0.45 ‖x-c4‖ 1*gradSq u x-VV 1 0.45 c4 x*u x^2)+(cut 0.45 ‖x-c5‖ 1*gradSq u x-VV 1 0.45 c5 x*u x^2)) ≤ ∫ x,(gradSq u x+2*(-att x*u x^2)+32.264*u x^2) := by
  refine integral_mono (by fun_prop) (by fun_prop) fun x=>?_
  --> x : Space  ⊢ (long)
  obtain ⟨a,b⟩:=pt ‖x-c0‖ (norm_nonneg _) ‖x-c1‖ (norm_nonneg _) ‖x-c2‖ (norm_nonneg _) ‖x-c3‖ (norm_nonneg _) ‖x-c4‖ (norm_nonneg _) ‖x-c5‖ (norm_nonneg _) (tri _ _ _ _ (by norm_num [c0,c1,Fin.sum_univ_succ])) (tri _ _ _ _ (by norm_num [c0,c2,Fin.sum_univ_succ])) (tri _ _ _ _ (by norm_num [c0,c3,Fin.sum_univ_succ])) (tri _ _ _ _ (by norm_num [c0,c4,Fin.sum_univ_succ])) (tri _ _ _ _ (by norm_num [c0,c5,Fin.sum_univ_succ])) (tri _ _ _ _ (by norm_num [c1,c0,Fin.sum_univ_succ])) (tri _ _ _ _ (by norm_num [c1,c2,Fin.sum_univ_succ])) (tri _ _ _ _ (by norm_num [c1,c3,Fin.sum_univ_succ])) (tri _ _ _ _ (by norm_num [c1,c4,Fin.sum_univ_succ])) (tri _ _ _ _ (by norm_num [c1,c5,Fin.sum_univ_succ])) (tri _ _ _ _ (by norm_num [c2,c0,Fin.sum_univ_succ])) (tri _ _ _ _ (by norm_num [c2,c1,Fin.sum_univ_succ])) (tri _ _ _ _ (by norm_num [c2,c3,Fin.sum_univ_succ])) (tri _ _ _ _ (by norm_num [c2,c4,Fin.sum_univ_succ])) (tri _ _ _ _ (by norm_num [c2,c5,Fin.sum_univ_succ])) (tri _ _ _ _ (by norm_num [c3,c0,Fin.sum_univ_succ])) (tri _ _ _ _ (by norm_num [c3,c1,Fin.sum_univ_succ])) (tri _ _ _ _ (by norm_num [c3,c2,Fin.sum_univ_succ])) (tri _ _ _ _ (by norm_num [c3,c4,Fin.sum_univ_succ])) (tri _ _ _ _ (by norm_num [c3,c5,Fin.sum_univ_succ])) (tri _ _ _ _ (by norm_num [c4,c0,Fin.sum_univ_succ])) (tri _ _ _ _ (by norm_num [c4,c1,Fin.sum_univ_succ])) (tri _ _ _ _ (by norm_num [c4,c2,Fin.sum_univ_succ])) (tri _ _ _ _ (by norm_num [c4,c3,Fin.sum_univ_succ])) (tri _ _ _ _ (by norm_num [c4,c5,Fin.sum_univ_succ])) (tri _ _ _ _ (by norm_num [c5,c0,Fin.sum_univ_succ])) (tri _ _ _ _ (by norm_num [c5,c1,Fin.sum_univ_succ])) (tri _ _ _ _ (by norm_num [c5,c2,Fin.sum_univ_succ])) (tri _ _ _ _ (by norm_num [c5,c3,Fin.sum_univ_succ])) (tri _ _ _ _ (by norm_num [c5,c4,Fin.sum_univ_succ]))
  --> a : cut 1.7 ‖x - c0‖ 1 + cut 1.8 ‖x - c1‖ 1 + cut 1.7 ‖x - c2‖ 1 + cut 0.45 ‖x - c3‖ 1 + cut 0.45 ‖x - c4‖ 1 + cut 0.45 ‖x - c5‖ 1 ≤ 1
  --> b : PP 4 1.7 ‖x - c0‖ + PP 5 1.8 ‖x - c1‖ + PP 4 1.7 ‖x - c2‖ + PP 1 0.45 ‖x - c3‖ + PP 1 0.45 ‖x - c4‖ + PP 1 0.45 ‖x - c5‖ ≤ 16.132
  --> ⊢ (long)
  have a:=mul_le_mul_of_nonneg_right a (show 0≤gradSq u x by unfold gradSq; /-> ⊢ 0 ≤ ∑ k, pd (unit k) u x ^ 2 -/ positivity)
  --> a : (… + cut 0.45 ‖x - c5‖ 1) * gradSq u x ≤ 1 * gradSq u x  ⊢ (long)
  have b:=mul_le_mul_of_nonneg_right b (sq_nonneg (u x))
  --> b : (… + PP 1 0.45 ‖x - c5‖) * u x ^ 2 ≤ 16.132 * u x ^ 2  ⊢ (long)
  simp only [PP,VV,atte] at b ⊢
  linarith only [a,b]
 simp (disch:=fun_prop) only [integral_add,integral_const_mul] at k
 rw [form₁_self (by fun_prop) hu.trial]
 --> ⊢ -16.132 * ∫ (x : Space), u x ^ 2 ≤ (∫ (x : Space), gradSq u x) / 2 + ∫ (x : Space), -att x * u x ^ 2
 linarith [ball1 hu 4 1.7 c0 (by norm_num),ball1 hu 5 1.8 c1 (by norm_num),ball1 hu 4 1.7 c2 (by norm_num),ball1 hu 1 0.45 c3 (by norm_num),ball1 hu 1 0.45 c4 (by norm_num),ball1 hu 1 0.45 c5 (by norm_num)]
end
end

-- Module B
section
open QM Numerics
section
variable {n:ℕ}
lemma fub {G:Config (n+1)→ℝ} (g:Integrable G): Integrable (fun y=>∫ z:Config n,G (Fin.snoc z y)) ∧ ∫ x,G x=∫ y,∫ z:Config n,G (Fin.snoc z y) := by
 have h := (volume_preserving_piFinSuccAbove (fun _ => Space) (Fin.last n)).symm
 --> h : MeasurePreserving (⇑(MeasurableEquiv.piFinSuccAbove (fun x => Space) (Fin.last n)).symm) volume volume
 have k:=h.integrable_comp_of_integrable g
 --> k : Integrable (G ∘ ⇑(MeasurableEquiv.piFinSuccAbove (fun x => Space) (Fin.last n)).symm) volume
 simp only [←Fin.insertNth_last']
 --> ⊢ Integrable (fun y => ∫ (z : Config n), G ((Fin.last n).insertNth y z)) volume ∧ ∫ (x : Config (n + 1)), G x = ∫ (y : Space) (z : Config n), G ((Fin.last n).insertNth y z)
 refine ⟨k.integral_prod_left,?_⟩
 --> ⊢ ∫ (x : Config (n + 1)), G x = ∫ (y : Space) (z : Config n), G ((Fin.last n).insertNth y z)
 rw [←h.integral_comp']; /-> ⊢ ∫ (x : Space × (Fin n → Space)), G ((MeasurableEquiv.piFinSuccAbove (fun x => Space) (Fin.last n)).symm x) ∂volume = … -/ exact integral_prod _ k
lemma tsl {F:Config (n+1)→ℝ} (h:Test F) (y): Test fun z:Config n=>F (Fin.snoc z y) := by
 constructor
 --> ⊢ ContDiff ℝ ↑⊤ fun z => F (Fin.snoc z y)
 · refine h.smooth.comp (contDiff_pi.2 fun i=>?_)
   --> i : Fin (n + 1)  ⊢ ContDiff ℝ ↑⊤ fun x => Fin.snoc x y i
   induction i using Fin.lastCases <;> simp <;> fun_prop
 --> ⊢ HasCompactSupport fun z => F (Fin.snoc z y)
 · refine HasCompactSupport.intro (h.compact.image (f:=fun x=>Fin.init x) (by unfold Fin.init; fun_prop)) fun z k=>?_
   --> z : Config n;  k : z ∉ (fun x => Fin.init x) '' tsupport F  ⊢ F (Fin.snoc z y) = 0
   by_contra e; /-> e : ¬F (Fin.snoc z y) = 0  ⊢ False -/ exact k ⟨_,subset_tsupport _ e,by simp⟩
lemma pline {E:Type} [NormedAddCommGroup E] [NormedSpace ℝ E] {f:E→ℝ} (h:Test f) (v x): pd v f x=deriv (fun t:ℝ=>f (x+t•v)) 0 := (h.differentiable x).lineDeriv_eq_fderiv.symm
lemma gsl {F:Config (n+1)→ℝ} (h:Test F) (y z) (i:Fin n): gradSqOf i (fun z=>F (Fin.snoc z y)) z=gradSqOf i.castSucc F (Fin.snoc z y) := by
 simp only [gradSqOf,pline h,pline (tsl h y)]
 --> ⊢ ∑ x, deriv (fun t => F (Fin.snoc (z + t • unitOf i x) y)) 0 ^ 2 = ∑ x, deriv (fun t => F (Fin.snoc z y + t • unitOf i.castSucc x)) 0 ^ 2
 congr! 5 with k _ t
 --> k : Fin 3;  a✝ : k ∈ Finset.univ;  t : ℝ
 --> ⊢ Fin.snoc (z + t • unitOf i k) y = Fin.snoc z y + t • unitOf i.castSucc k
 funext j; /-> j : Fin (n + 1)  ⊢ Fin.snoc (z + t • unitOf i k) y j = (Fin.snoc z y + t • unitOf i.castSucc k) j -/ induction j using Fin.lastCases <;> simp [unitOf,Pi.single_apply,(Fin.castSucc_ne_last i).symm]
noncomputable def dn (F:Config n→ℝ) (x:Config n):ℝ := kinetic (fun _=>1) F x+(coulomb nuclei x+nuclearRepulsion nuclei)*F x^2
lemma idn {F:Config n→ℝ} (h:Test F): Integrable (dn F) := by unfold dn; /-> ⊢ Integrable (fun x => kinetic (fun x => 1) F x + (coulomb nuclei x + nuclearRepulsion nuclei) * F x ^ 2) volume -/ fun_prop
lemma edn (F:Config n→ℝ): (molecule n 8 nuclei).energy F=∫ x,dn F x := rfl
lemma dsl {F:Config (n+1)→ℝ} (h:Test F) (y z): dn F (Fin.snoc z y)=dn (fun z=>F (Fin.snoc z y)) z+gradSqOf (Fin.last n) F (Fin.snoc z y)/2+((∑ j,1/‖y-z j‖)-(nuclei.map fun n=>n.1/‖y-n.2‖).sum)*F (Fin.snoc z y)^2 := by
 simp only [dn,kinetic_eq,gsl h,coulomb,Fin.sum_univ_castSucc,Fin.Iio_last_eq_map,Fin.Iio_castSucc,Finset.sum_map,Fin.coe_castSuccEmb,Fin.snoc_castSucc,Fin.snoc_last]
 ring
lemma rem {F G:Config (n+1)→ℝ} {E:ℝ} (h:Test F) (p:Pauli 8 F) (l:AtLeast (molecule n 8 nuclei) E) (g:Integrable G) (k:∀ y z,dn (fun z=>F (Fin.snoc z y)) z≤G (Fin.snoc z y)): E*∫ x,F x^2≤∫ x,G x := by
 have a:=fub (G:=fun x=>E*F x^2) (by fun_prop)
 --> a : Integrable (fun y => ∫ (z : Config n), E * F (Fin.snoc z y) ^ 2) volume ∧ ∫ (x : Config (n + 1)), E * F x ^ 2 = ∫ (y : Space) (z : Config n), E * F (Fin.snoc z y) ^ 2
 rw [←integral_const_mul,a.2,(fub g).2]
 --> ⊢ ∫ (y : Space) (z : Config n), E * F (Fin.snoc z y) ^ 2 ≤ ∫ (y : Space) (z : Config n), G (Fin.snoc z y)
 refine integral_mono_ae a.1 (fub g).1 ?_
 --> ⊢ (fun y => ∫ (z : Config n), E * F (Fin.snoc z y) ^ 2) ≤ᵐ[volume] fun y => ∫ (z : Config n), G (Fin.snoc z y)
 have m := ((volume_preserving_piFinSuccAbove (fun _ => Space) (Fin.last n)).symm.integrable_comp_of_integrable g).prod_right_ae
 --> m : ∀ᵐ (x : Space), Integrable (fun y => (G ∘ ⇑(MeasurableEquiv.piFinSuccAbove (fun x => Space) (Fin.last n)).symm) (x, y)) volume
 filter_upwards [m] with y m
 --> y : Space;  m : Integrable (fun y_1 => … (y, y_1)) volume
 --> ⊢ ∫ (z : Config n), E * F (Fin.snoc z y) ^ 2 ≤ ∫ (z : Config n), G (Fin.snoc z y)
 have m:Integrable fun z:Config n=>G ((Fin.last n).insertNth y z) := m
 simp only [Fin.insertNth_last'] at m
 --> m : Integrable (fun z => G (Fin.snoc z y)) volume
 rw [integral_const_mul]
 --> ⊢ E * ∫ (a : Config n), F (Fin.snoc a y) ^ 2 ≤ ∫ (z : Config n), G (Fin.snoc z y)
 refine (l _ (tsl h y) ?_).trans (integral_mono (idn (tsl h y)) m (k y))
 --> ⊢ (molecule n 8 nuclei).Allowed fun z => F (Fin.snoc z y)
 intro i j a b z
 --> i j : Fin n;  a : i ≠ j;  b : ↑i < 8 ↔ ↑j < 8;  z : Fin n → Space
 --> ⊢ (fun z => F (Fin.snoc z y)) (z ∘ ⇑(Equiv.swap i j)) = -(fun z => F (Fin.snoc z y)) z
 beta_reduce
 --> ⊢ F (Fin.snoc (z ∘ ⇑(Equiv.swap i j)) y) = -F (Fin.snoc z y)
 rw [←p i.castSucc j.castSucc (by simpa) b]
 --> ⊢ F (Fin.snoc (z ∘ ⇑(Equiv.swap i j)) y) = F (Fin.snoc z y ∘ ⇑(Equiv.swap i.castSucc j.castSucc))
 congr 1; funext q
 --> q : Fin (n + 1)
 --> ⊢ Fin.snoc (z ∘ ⇑(Equiv.swap i j)) y q = (Fin.snoc z y ∘ ⇑(Equiv.swap i.castSucc j.castSucc)) q
 induction q using Fin.lastCases with
 --> ⊢ Fin.snoc (z ∘ ⇑(Equiv.swap i j)) y (Fin.last n) = … (Fin.last n)
 | last => simp [Equiv.swap_apply_def,(Fin.castSucc_ne_last _).symm]
 --> q : Fin n  ⊢ Fin.snoc (z ∘ ⇑(Equiv.swap i j)) y q.castSucc = … q.castSucc
 | cast q => simp [(Fin.castSucc_injective n).swap_apply]
def pr (u:Config n→ℝ) (f:Space→ℝ) (x:Config (n+1)):ℝ := u (fun i=>x i.castSucc)*f (x (Fin.last n))
lemma tpr {u:Config n→ℝ} {f} (hu:Test u) (hf:Test f): Test (pr u f) := by
 refine ⟨(hu.smooth.comp (by fun_prop)).mul (hf.smooth.comp (by fun_prop)),?_⟩
 refine HasCompactSupport.intro ((IsCompact.prod hu.compact hf.compact).image (f:=fun p=>(Fin.snoc p.1 p.2:Config (n+1))) (by fun_prop)) fun x k=>?_
 by_contra e
 exact k ⟨(Fin.init x,x (Fin.last n)),⟨subset_tsupport _ (left_ne_zero_of_mul e),subset_tsupport _ (right_ne_zero_of_mul e)⟩,by simp⟩
lemma epr {u:Config n→ℝ} {f} (hu:Test u) (hf:Test f) (e:ℝ) (nu:∫ x,u x^2=1) (h:∀ z y,u z≠0→f y≠0→∑ j,1/‖y-z j‖≤e): (∫ x,pr u f x^2)=∫ y,f y^2 ∧ ∫ x,dn (pr u f) x≤((∫ z,dn u z)+e)*(∫ y,f y^2)+(∫ y,gradSq f y)/2 := by
 have t:=tpr hu hf
 --> t : Test (pr u f)
 have iu:=idn hu
 --> iu : Integrable (dn u) volume
 constructor
 --> ⊢ ∫ (x : Config (n + 1)), pr u f x ^ 2 = ∫ (y : Space), f y ^ 2
 · rw [(fub (by fun_prop)).2]; /-> ⊢ ∫ (y : Space) (z : Config n), pr u f (Fin.snoc z y) ^ 2 = ∫ (y : Space), f y ^ 2 -/ simp [pr,mul_pow,integral_mul_const,nu]
 --> ⊢ ∫ (x : Config (n + 1)), dn (pr u f) x ≤ (((∫ (z : Config n), dn u z) + e) * ∫ (y : Space), f y ^ 2) + (∫ (y : Space), gradSq f y) / 2
 have a:=fub (idn t)
 --> a : Integrable (fun y => ∫ (z : Config n), dn (pr u f) (Fin.snoc z y)) volume ∧ ∫ (x : Config (n + 1)), dn (pr u f) x = ∫ (y : Space) (z : Config n), dn (pr u f) (Fin.snoc z y)
 rw [a.2,←integral_const_mul,←integral_div,←integral_add (by fun_prop) (by fun_prop)]
 --> ⊢ ∫ (y : Space) (z : Config n), dn (pr u f) (Fin.snoc z y) ≤ ∫ (a : Space), ((∫ (z : Config n), dn u z) + e) * f a ^ 2 + gradSq f a / 2
 refine integral_mono_ae a.1 (by fun_prop) ?_
 --> ⊢ (fun y => ∫ (z : Config n), dn (pr u f) (Fin.snoc z y)) ≤ᵐ[volume] fun a => …
 filter_upwards [((volume_preserving_piFinSuccAbove (fun _ => Space) (Fin.last n)).symm.integrable_comp_of_integrable (idn t)).prod_right_ae] with y m
 --> y : Space
 --> m : Integrable (fun y_1 => (dn (pr u f) ∘ ⇑(MeasurableEquiv.piFinSuccAbove (fun x => Space) (Fin.last n)).symm) (y, y_1)) volume
 --> ⊢ ∫ (z : Config n), dn (pr u f) (Fin.snoc z y) ≤ ((∫ (z : Config n), dn u z) + e) * f y ^ 2 + gradSq f y / 2
 have m:Integrable fun z:Config n=>dn (pr u f) ((Fin.last n).insertNth y z) := m
 simp only [Fin.insertNth_last'] at m
 --> m : Integrable (fun z => dn (pr u f) (Fin.snoc z y)) volume
 have i2:Integrable fun z=>u z^2*(e*f y^2+gradSq f y/2) := by fun_prop
 refine (integral_mono m ((iu.mul_const (f y^2)).add i2) fun z=>?_).trans ?_
 --> z : Config n
 --> ⊢ dn (pr u f) (Fin.snoc z y) ≤ ((fun x => dn u x * f y ^ 2) + fun z => u z ^ 2 * (e * f y ^ 2 + gradSq f y / 2)) z
 · have g:gradSqOf (Fin.last n) (pr u f) (Fin.snoc z y)=u z^2*gradSq f y := by
    simp [gradSqOf,gradSq,pline t,pline hf,pr,unitOf,mul_pow,Finset.mul_sum]
   have d:dn (fun z=>u z*f y) z=dn u z*f y^2 := by
    simp only [dn,kinetic_eq,gradSqOf,pline hu,pline (hu.mul_smooth (contDiff_const (c:=f y))),deriv_mul_const_field,mul_pow,←Finset.sum_mul,←Finset.sum_div]; /-> ⊢ (∑ i, ∑ i_1, deriv (fun y => u (z + y • unitOf i i_1)) 0 ^ 2) * f y ^ 2 / (2 * 1) + (coulomb nuclei z + nuclearRepulsion nuclei) * (u z ^ 2 * f y ^ 2) = ((∑ i, ∑ x, deriv (fun t => u (z + t • unitOf i x)) 0 ^ 2) / (2 * 1) + (coulomb nuclei z + nuclearRepulsion nuclei) * u z ^ 2) * f y ^ 2 -/ ring
   have p:0≤(nuclei.map fun n=>n.1/‖y-n.2‖).sum := by simp [nuclei]; /-> ⊢ 0 ≤ 4 / ‖y - !₂[0, 3.169, 0.577]‖ + (5 / ‖y - !₂[0, 0, -0.973]‖ + (4 / ‖y - !₂[0, -3.169, 0.577]‖ + (‖y - !₂[0, 5.398, 1.756]‖⁻¹ + (‖y - !₂[0, 0, -3.266]‖⁻¹ + ‖y - !₂[0, -5.398, 1.756]‖⁻¹)))) -/ positivity
   simp only [Pi.add_apply,dsl t,g,pr,Fin.snoc_castSucc,Fin.snoc_last,d]
   --> ⊢ dn u z * f y ^ 2 + u z ^ 2 * gradSq f y / 2 + (∑ j, 1 / ‖y - z j‖ - (List.map (fun n => n.1 / ‖y - n.2‖) nuclei).sum) * ((u fun i => z i) * f y) ^ 2 ≤ dn u z * f y ^ 2 + …
   have q:(∑ j,1/‖y-z j‖)*(u z*f y)^2≤e*(u z*f y)^2 := by
    by_cases k:u z*f y=0
    --> k : u z * f y = 0
    · simp [k]
    --> k : ¬u z * f y = 0
    exact mul_le_mul_of_nonneg_right (h _ _ (left_ne_zero_of_mul k) (right_ne_zero_of_mul k)) (sq_nonneg _)
   linarith [mul_nonneg p (sq_nonneg (u z*f y))]
 --> ⊢ ∫ (x : Config n), ((fun x => dn u x * f y ^ 2) + fun z => u z ^ 2 * (e * f y ^ 2 + gradSq f y / 2)) x ≤ …
 · rw [integral_add' (iu.mul_const _) i2,integral_mul_const,integral_mul_const,nu]; /-> ⊢ (∫ (a : Config n), dn u a) * f y ^ 2 + 1 * (e * f y ^ 2 + gradSq f y / 2) ≤ … -/ linarith
lemma far (R e:ℝ) (he:0<e): ∃ f:Space→ℝ,Test f ∧ (∀ y,f y≠0→R≤‖y‖) ∧ ∫ y,gradSq f y<e*∫ y,f y^2 := …  -- left out, as it's proved elsewhere
open Antisymmetry in
lemma sgn {u:Config n→ℝ} (f) (h:Pauli 8 u) (p) (k:(spinPerm (n+1) 8 p).symm (Fin.last n)=Fin.last n) (x:Config (n+1)): pr u f (x∘(spinPerm (n+1) 8 p).symm)=qm_perm_sign (n+1) 8 p*pr u f x := by
 have s:=perm_spec (N:=n+1) 8 le_rfl p
 --> s : Keeps 8 (n + 1) (perm (n + 1) 8 (n + 1) p) ∧ (∀ (i : Fin (n + 1)), ↑((perm (n + 1) 8 (n + 1) p) i) = qm_perm (n + 1) 8 p ↑i) ∧ qm_perm_sign (n + 1) 8 p = ↑↑(Equiv.Perm.sign (perm (n + 1) 8 (n + 1) p)) ∧ ∀ (ψ : (Fin (n + 1) → Space) → ℝ), Pauli 8 ψ → ∀ (x : Fin (n + 1) → Space), ψ (x ∘ ⇑(perm (n + 1) 8 (n + 1) p)) = qm_perm_sign (n + 1) 8 p * ψ x
 obtain ⟨q,-,e⟩:=perm_surjective (up:=8) (Nat.le_succ n) (σ:=(spinPerm (n+1) 8 p).symm) (fun i=>⟨by simpa [spinPerm] using (s.1 ((spinPerm (n+1) 8 p).symm i)).1.symm,fun h=>by rwa [show i=Fin.last n from Fin.last_le_iff.1 h]⟩)
 --> q : ℕ;  e : perm n.succ 8 n q = Equiv.symm (spinPerm (n + 1) 8 p)
 have t:=perm_spec 8 (Nat.le_succ n) q
 --> t : Keeps 8 n (perm n.succ 8 n q) ∧ (∀ (i : Fin n.succ), ↑((perm n.succ 8 n q) i) = qm_perm n 8 q ↑i) ∧ qm_perm_sign n 8 q = ↑↑(Equiv.Perm.sign (perm n.succ 8 n q)) ∧ ∀ (ψ : (Fin n.succ → Space) → ℝ), Pauli 8 ψ → ∀ (x : Fin n.succ → Space), ψ (x ∘ ⇑(perm n.succ 8 n q)) = qm_perm_sign n 8 q * ψ x
 rw [e] at t
 --> t : Keeps 8 n (Equiv.symm (spinPerm (n + 1) 8 p)) ∧ (∀ (i : Fin n.succ), ↑((Equiv.symm (spinPerm (n + 1) 8 p)) i) = qm_perm n 8 q ↑i) ∧ qm_perm_sign n 8 q = ↑↑(Equiv.Perm.sign (Equiv.symm (spinPerm (n + 1) 8 p))) ∧ ∀ (ψ : (Fin n.succ → Space) → ℝ), Pauli 8 ψ → ∀ (x : Fin n.succ → Space), ψ (x ∘ ⇑(Equiv.symm (spinPerm (n + 1) 8 p))) = qm_perm_sign n 8 q * ψ x
 have a:qm_perm_sign (n+1) 8 p=qm_perm_sign n 8 q := by rw [s.2.2.1,t.2.2.1]; /-> ⊢ ↑↑(Equiv.Perm.sign (perm (n + 1) 8 (n + 1) p)) = ↑↑(Equiv.Perm.sign (Equiv.symm (spinPerm (n + 1) 8 p))) -/ simp [spinPerm]
 simp only [pr,Function.comp_apply,k]
 --> ⊢ (u fun i => x ((Equiv.symm (spinPerm (n + 1) 8 p)) i.castSucc)) * f (x (Fin.last n)) = qm_perm_sign (n + 1) 8 p * ((u fun i => x i.castSucc) * f (x (Fin.last n)))
 rw [a,←mul_assoc,←pauli_spinPerm h]
 --> ⊢ … = u ((fun i => x i.castSucc) ∘ ⇑(spinPerm n 8 q)) * f (x (Fin.last n))
 congr 2; funext i; apply congrArg x; apply Fin.ext
 --> i : Fin n  ⊢ ↑((Equiv.symm (spinPerm (n + 1) 8 p)) i.castSucc) = ↑((spinPerm n 8 q) i).castSucc
 exact (t.2.1 _).trans (spinPerm_val q i).symm
lemma hvz: (molecule (n+1) 8 nuclei).groundEnergy≤(molecule n 8 nuclei).groundEnergy := by
 rw [(regular_molecule n 8 nuclei).le_groundEnergy_iff_states]
 --> ⊢ ∀ (ψ : (Fin n → Space) → ℝ), (molecule n 8 nuclei).IsState ψ → … ≤ (molecule n 8 nuclei).energy ψ
 rintro u ⟨u1,u2,up,nu⟩
 --> u : (Fin n → Space) → ℝ;  u1 : ContDiff ℝ (↑⊤) u;  u2 : HasCompactSupport u
 --> up : (molecule n 8 nuclei).Allowed u;  nu : ∫ (x : Fin n → Space), u x ^ 2 = 1
 --> ⊢ (molecule (n + 1) 8 nuclei).groundEnergy ≤ (molecule n 8 nuclei).energy u
 have hu:Test u:=⟨u1,u2⟩
 refine le_of_forall_pos_lt_add fun e he=>?_
 --> e : ℝ;  he : 0 < e  ⊢ (molecule (n + 1) 8 nuclei).groundEnergy < (molecule n 8 nuclei).energy u + e
 obtain ⟨R,hR⟩:=u2.isBounded.exists_norm_le
 --> R : ℝ;  hR : ∀ x ∈ tsupport u, ‖x‖ ≤ R
 have r (z i) (h:u z≠0): ‖z i‖≤R := (norm_le_pi_norm z i).trans (hR _ (subset_tsupport _ h))
 obtain ⟨d,hd,de⟩:∃ d:ℝ,0<d ∧ n*(1/d)≤e/2 := ⟨2*(n+1)/e,by positivity,by field_simp; /-> ⊢ ↑n ≤ ↑n + 1 -/ linarith⟩
 obtain ⟨f,hf,fs,fe⟩:=far (R+d) e he
 --> f : Space → ℝ;  hf : Test f;  fs : ∀ (y : Space), f y ≠ 0 → R + d ≤ ‖y‖
 --> fe : ∫ (y : Space), gradSq f y < e * ∫ (y : Space), f y ^ 2
 obtain ⟨a,b⟩:=epr hu hf (e/2) nu fun z y h k=>le_trans (by
  --> z : Config n;  y : Space;  h : u z ≠ 0;  k : f y ≠ 0  ⊢ ∑ j, 1 / ‖y - z j‖ ≤ ↑n * (1 / d)
  refine (Finset.sum_le_sum fun j _=>one_div_le_one_div_of_le hd (show d≤‖y-z j‖ by linarith [r z j h,fs y k,norm_sub_norm_le y (z j)])).trans (by simp)) de
 --> a : ∫ (x : Config (n + 1)), pr u f x ^ 2 = ∫ (y : Space), f y ^ 2
 --> b : ∫ (x : Config (n + 1)), dn (pr u f) x ≤ (((∫ (z : Config n), dn u z) + e / 2) * ∫ (y : Space), f y ^ 2) + (∫ (y : Space), gradSq f y) / 2
 have t:=(tpr hu hf).trial
 --> t : Trial (pr u f)
 let S:=molecule (n+1) 8 nuclei
 let c (p):ℝ:=if (spinPerm (n+1) 8 p).symm (Fin.last n)=Fin.last n then qm_perm_sign (n+1) 8 p else 0
 have key (p): (∫ x,pr u f x*pr u f (x∘(spinPerm (n+1) 8 p).symm))=c p*(∫ x,pr u f x^2) ∧ form S (pr u f) (fun x=>pr u f (x∘(spinPerm (n+1) 8 p).symm))=c p*S.energy (pr u f) := by
  simp only [c]; split_ifs with k
  --> k : (Equiv.symm (spinPerm (n + 1) 8 p)) (Fin.last n) = Fin.last n
  --> ⊢ … = qm_perm_sign (n + 1) 8 p * … ∧ … = qm_perm_sign (n + 1) 8 p * S.energy (pr u f)
  · simp only [sgn f up p k]; constructor
    --> ⊢ ∫ (x : Config (n + 1)), pr u f x * (qm_perm_sign (n + 1) 8 p * pr u f x) = …
    · rw [←integral_const_mul]; congr 1; funext x; /-> x : Config (n + 1)  ⊢ pr u f x * (qm_perm_sign (n + 1) 8 p * pr u f x) = qm_perm_sign (n + 1) 8 p * pr u f x ^ 2 -/ ring
    --> ⊢ (form S (pr u f) fun x => qm_perm_sign (n + 1) 8 p * pr u f x) = qm_perm_sign (n + 1) 8 p * S.energy (pr u f)
    · rw [form_comm,form_const_mul,form_self]
  --> k : ¬(Equiv.symm (spinPerm (n + 1) 8 p)) (Fin.last n) = Fin.last n
  --> ⊢ … = 0 * … ∧ … = 0 * S.energy (pr u f)
  · generalize (spinPerm (n+1) 8 p).symm=σ at k ⊢
    --> σ : Fin (n + 1) ≃ Fin (n + 1);  k : ¬σ (Fin.last n) = Fin.last n
    --> ⊢ ∫ (x : Config (n + 1)), pr u f x * pr u f (x ∘ ⇑σ) = … ∧ (form S (pr u f) fun x => pr u f (x ∘ ⇑σ)) = 0 * S.energy (pr u f)
    obtain ⟨j,hj⟩:=Fin.exists_castSucc_eq.2 (show σ.symm (Fin.last n)≠Fin.last n from fun h=>k (σ.symm_apply_eq.1 h).symm)
    --> j : Fin n;  hj : j.castSucc = σ.symm (Fin.last n)
    have z (x:Config (n+1)): pr u f=ᶠ[nhds x] (fun _=>0) ∨ (fun x:Config (n+1)=>pr u f (x∘σ))=ᶠ[nhds x] (fun _=>0) := by
     have ct:ContinuousAt (fun x:Config (n+1)=>‖x (Fin.last n)‖) x := (continuous_apply _).norm.continuousAt
     by_cases h:‖x (Fin.last n)‖<R+d
     --> h : ‖x (Fin.last n)‖ < R + d
     · left; filter_upwards [ct.eventually (gt_mem_nhds h)] with y h
       --> y : Config (n + 1);  h : ‖y (Fin.last n)‖ < R + d  ⊢ pr u f y = 0
       by_contra w; /-> w : ¬pr u f y = 0  ⊢ False -/ exact (fs _ (right_ne_zero_of_mul w)).not_gt h
     --> h : ¬‖x (Fin.last n)‖ < R + d
     · right; filter_upwards [ct.eventually (lt_mem_nhds (show R<‖x (Fin.last n)‖ by linarith))] with y h
       --> y : Config (n + 1);  h : R < ‖y (Fin.last n)‖  ⊢ pr u f (y ∘ ⇑σ) = 0
       by_contra w; have q:=r _ j (left_ne_zero_of_mul w); simp [hj] at q; /-> w : ¬pr u f (y ∘ ⇑σ) = 0;  q : ‖y (Fin.last n)‖ ≤ R  ⊢ False -/ linarith
    --> z : ∀ (x : Config (n + 1)), (pr u f =ᶠ[nhds x] fun x => 0) ∨ (fun x => pr u f (x ∘ ⇑σ)) =ᶠ[nhds x] fun x => 0
    simp only [zero_mul,form]
    --> ⊢ … = 0 ∧ ∫ (x : Config (n + 1)), ∑ i, ∑ k, pd (unitOf i k) (pr u f) x * pd (unitOf i k) (fun x => pr u f (x ∘ ⇑σ)) x / (2 * S.mass i) + S.potential x * (pr u f x * pr u f (x ∘ ⇑σ)) = 0
    constructor <;> refine integral_eq_zero_of_ae (.of_forall fun x=>?_) <;> rcases z x with h|h <;> have v:=h.eq_of_nhds <;> simp [pd,h.fderiv_eq,v]
 obtain ⟨p,hp,ep⟩:=Antisymmetry.perm_surjective (N:=n+1) (up:=8) le_rfl (σ:=1) (by simp [Antisymmetry.Keeps])
 --> p : ℕ;  hp : p < qm_perms (n + 1) 8;  ep : Antisymmetry.perm (n + 1) 8 (n + 1) p = 1
 have pos:0<∑ p∈Finset.range (qm_perms (n+1) 8),qm_perm_sign (n+1) 8 p*c p := by
  refine Finset.sum_pos' (fun p _=>?_) ⟨p,by simpa,?_⟩
  --> hp : p✝ < qm_perms (n + 1) 8;  ep : Antisymmetry.perm (n + 1) 8 (n + 1) p✝ = 1
  --> x✝ : p ∈ Finset.range (qm_perms (n + 1) 8)  ⊢ 0 ≤ qm_perm_sign (n + 1) 8 p * c p
  · simp only [c]; /-> ⊢ 0 ≤ qm_perm_sign (n + 1) 8 p * if (Equiv.symm (spinPerm (n + 1) 8 p)) (Fin.last n) = Fin.last n then qm_perm_sign (n + 1) 8 p else 0 -/ split_ifs <;> simp [mul_self_nonneg]
  --> ⊢ 0 < qm_perm_sign (n + 1) 8 p * c p
  · simp [c,spinPerm,(Antisymmetry.perm_spec (N:=n+1) 8 le_rfl p).2.2.1,ep,Equiv.symm_apply_eq]
 refine (regular_molecule _ _ _).groundEnergy_lt ((smoothable_pauli 8).admits (trial_antisym 8 t) (pauli_antisym _ _)) ?_
 --> ⊢ (molecule (n + 1) 8 nuclei).energy (antisym 8 (pr u f)) < ((molecule n 8 nuclei).energy u + e) * ∫ (x : Config (n + 1)), antisym 8 (pr u f) x ^ 2
 rw [←form_self,form_antisym (Weight.molecule _ _) (fun _ _=>rfl) (fun _ _=>molecule_potential_comp _ _ _) t t]
 --> ⊢ (↑(qm_perms (n + 1) 8) * ∑ p ∈ Finset.range (qm_perms (n + 1) 8), qm_perm_sign (n + 1) 8 p * form (molecule (n + 1) 8 nuclei) (pr u f) fun x => pr u f (x ∘ ⇑(Equiv.symm (spinPerm (n + 1) 8 p)))) < …
 simp only [sq]
 --> ⊢ … < … * ∫ (x : Config (n + 1)), antisym 8 (pr u f) x * antisym 8 (pr u f) x
 rw [integral_antisym t.rapid.memLp t.rapid.memLp]
 --> ⊢ … < … * (↑(qm_perms (n + 1) 8) * ∑ p ∈ Finset.range (qm_perms (n + 1) 8), qm_perm_sign (n + 1) 8 p * ∫ (x : Config (n + 1)), pr u f x * pr u f (x ∘ ⇑(Equiv.symm (spinPerm (n + 1) 8 p))))
 simp only [S] at key
 --> key : ∀ (p : ℕ), … ∧ (form (molecule (n + 1) 8 nuclei) (pr u f) …) = c p * (molecule (n + 1) 8 nuclei).energy (pr u f)
 simp only [fun p=>(key p).1,fun p=>(key p).2,←mul_assoc,←Finset.sum_mul,edn,a]
 --> ⊢ (↑(qm_perms (n + 1) 8) * ∑ i ∈ Finset.range (qm_perms (n + 1) 8), qm_perm_sign (n + 1) 8 i * c i) * ∫ (x : Config (n + 1)), dn (pr u f) x < (((∫ (x : Config n), dn u x) + e) * ↑(qm_perms (n + 1) 8) * ∑ i ∈ Finset.range (qm_perms (n + 1) 8), qm_perm_sign (n + 1) 8 i * c i) * ∫ (y : Space), f y ^ 2
 have w:(∫ x,dn (pr u f) x)<((∫ x,dn u x)+e)*∫ y,f y^2 := by linarith
 linarith [mul_lt_mul_of_pos_left w (mul_pos (Nat.cast_pos.2 (Nat.zero_lt_of_lt hp)) pos)]
end
end

-- Module Main
section
open QM
lemma upp (n:ℕ): (molecule n 8 nuclei).groundEnergy-16.132≤(molecule (n+1) 8 nuclei).groundEnergy := by
 rw [(regular_molecule _ _ _).le_groundEnergy_iff]
 --> ⊢ AtLeast (molecule (n + 1) 8 nuclei) ((molecule n 8 nuclei).groundEnergy - 16.132)
 intro F h p
 --> F : (Fin (n + 1) → Space) → ℝ;  h : Test F;  p : (molecule (n + 1) 8 nuclei).Allowed F
 --> ⊢ … * ∫ (x : Fin (n + 1) → Space), F x ^ 2 ≤ (molecule (n + 1) 8 nuclei).energy F
 have i:=idn h
 --> i : Integrable (dn F) volume
 have w:Weight fun x:Config (n+1)=> -att (x (Fin.last n)) := by unfold att; /-> ⊢ Weight fun x => -(List.map (fun n_1 => n_1.1 / ‖x (Fin.last n) - n_1.2‖) nuclei).sum -/ fun_prop
 have j:Integrable fun x=>gradSqOf (Fin.last n) F x/2+ -att (x (Fin.last n))*F x^2 := by fun_prop
 have a:=rem h p ((regular_molecule n 8 nuclei).le_groundEnergy_iff.1 le_rfl) (i.sub j) (fun y z=>by
  --> y : Space;  z : Config n
  --> ⊢ dn (fun z => F (Fin.snoc z y)) z ≤ (dn F - fun x => gradSqOf (Fin.last n) F x / 2 + -att (x (Fin.last n)) * F x ^ 2) (Fin.snoc z y)
  simp only [Pi.sub_apply,dsl h,Fin.snoc_last,att]
  --> ⊢ dn (fun z => F (Fin.snoc z y)) z ≤ dn (fun z => F (Fin.snoc z y)) z + gradSqOf (Fin.last n) F (Fin.snoc z y) / 2 + (∑ j, 1 / ‖y - z j‖ - (List.map (fun n => n.1 / ‖y - n.2‖) nuclei).sum) * F (Fin.snoc z y) ^ 2 - (gradSqOf (Fin.last n) F (Fin.snoc z y) / 2 + -(List.map (fun n => n.1 / ‖y - n.2‖) nuclei).sum * F (Fin.snoc z y) ^ 2)
  have:0≤(∑ j,1/‖y-z j‖)*F (Fin.snoc z y)^2 := by positivity
  linarith)
 --> a : (molecule n 8 nuclei).groundEnergy * ∫ (x : Config (n + 1)), F x ^ 2 ≤ ∫ (x : Config (n + 1)), (dn F - fun x => gradSqOf (Fin.last n) F x / 2 + -att (x (Fin.last n)) * F x ^ 2) x
 rw [integral_sub' i j,integral_add (by fun_prop) (by fun_prop),integral_div] at a
 --> a : … ≤ (∫ (a : Config (n + 1)), dn F a) - ((∫ (a : Config (n + 1)), gradSqOf (Fin.last n) F a) / 2 + ∫ (a : Config (n + 1)), -att (a (Fin.last n)) * F a ^ 2)
 have b:=lift₁ (t:=(∅:Finset ℕ)) (M:=0) (f:=0) (e:= -16.132) h (Fin.last n) watt.neg (by simp) (fun u hu=>by simpa using oneb u hu)
 --> b : -16.132 * ∫ (x : Config (n + 1)), F x ^ 2 ≤ ((∫ (x : Config (n + 1)), gradSqOf (Fin.last n) F x) / 2 + ∫ (x : Config (n + 1)), -att (x (Fin.last n)) * F x ^ 2) + ∑ a ∈ ∅, ∑ b ∈ ∅, 0 a b * rdm₁ F (Fin.last n) (0 a) (0 b)
 rw [Finset.sum_empty] at b
 --> b : -16.132 * ∫ (x : Config (n + 1)), F x ^ 2 ≤ ((∫ (x : Config (n + 1)), gradSqOf (Fin.last n) F x) / 2 + ∫ (x : Config (n + 1)), -att (x (Fin.last n)) * F x ^ 2) + 0
 rw [edn]; /-> ⊢ … ≤ ∫ (x : Config (n + 1)), dn F x -/ linarith
theorem main : Facts → Claim (0) ∧ ¬Claim (16.1320001) := by
 intro _
 --> a✝ : Facts
 have a:=upp 15
 --> a : (molecule 15 8 nuclei).groundEnergy - 16.132 ≤ (molecule (15 + 1) 8 nuclei).groundEnergy
 have b:=hvz (n:=15)
 --> b : (molecule (15 + 1) 8 nuclei).groundEnergy ≤ (molecule 15 8 nuclei).groundEnergy
 simp only [Nat.reduceAdd] at a b
 --> a : (molecule 15 8 nuclei).groundEnergy - 16.132 ≤ (molecule 16 8 nuclei).groundEnergy
 --> b : (molecule 16 8 nuclei).groundEnergy ≤ (molecule 15 8 nuclei).groundEnergy
 unfold Claim quantity
 --> ⊢ 0 ≤ (molecule 15 8 nuclei).groundEnergy - (molecule 16 8 nuclei).groundEnergy ∧ ¬16.1320001 ≤ (molecule 15 8 nuclei).groundEnergy - (molecule 16 8 nuclei).groundEnergy
 constructor <;> linarith
end
```
